# BSi¹⁶⁺: spin contact: bounds proved in Lean

## Problem

I want rigorous lower and upper bounds on the Fermi contact spin density in the lowest state of BSi¹⁶⁺ with its nuclei 0.9 bohr apart, among the states with 2 of the 3 spins up. That is the density of spin-up electrons less that of spin-down electrons at the boron nucleus at (0, 0, 0.663), in bohr⁻³. The Hamiltonian is the nonrelativistic Coulomb one, with fixed point nuclei, whose positions the Lean file below gives in bohr. If the lowest level is degenerate, I want the least value over its real wave functions.

## Result

The exact value is between -18118 and 29322.01.

## The claim in Lean 4

```lean
import Mathlib

open MeasureTheory

abbrev Space := EuclideanSpace ℝ (Fin 3)

/-- `N` quantum particles: their masses, their potential energy, and a condition on their wave function. -/
structure Particles (N : ℕ) where
  mass : Fin N → ℝ
  potential : (Fin N → Space) → ℝ
  Allowed : ((Fin N → Space) → ℝ) → Prop

def Particles.IsState {N : ℕ} (S : Particles N) (ψ : (Fin N → Space) → ℝ) : Prop :=
  ContDiff ℝ (⊤ : ℕ∞) ψ ∧ HasCompactSupport ψ ∧ S.Allowed ψ ∧ ∫ x, ψ x ^ 2 = 1

noncomputable def kinetic {N : ℕ} (mass : Fin N → ℝ) (ψ : (Fin N → Space) → ℝ)
    (x : Fin N → Space) : ℝ :=
  ∑ i, ∑ k, fderiv ℝ ψ x (Pi.single i (EuclideanSpace.single k 1)) ^ 2 / (2 * mass i)

noncomputable def Particles.energy {N : ℕ} (S : Particles N) (ψ : (Fin N → Space) → ℝ) : ℝ :=
  ∫ x, (kinetic S.mass ψ x + S.potential x * ψ x ^ 2)

noncomputable def Particles.groundEnergy {N : ℕ} (S : Particles N) : ℝ :=
  sInf (S.energy '' {ψ | S.IsState ψ})

/-- The Pauli principle for electrons, of which the first `up` have spin up and the rest spin down. -/
def Pauli {N : ℕ} (up : ℕ) (ψ : (Fin N → Space) → ℝ) : Prop :=
  ∀ i j : Fin N, i ≠ j → (i.val < up ↔ j.val < up) → ∀ x, ψ (x ∘ Equiv.swap i j) = -ψ x

/-- The Coulomb energy of electrons at `x`, among nuclei given as (charge, position). -/
noncomputable def coulomb {N : ℕ} (nuclei : List (ℝ × Space)) (x : Fin N → Space) : ℝ :=
  ∑ i, ((∑ j ∈ Finset.Iio i, 1 / ‖x i - x j‖) - (nuclei.map fun n => n.1 / ‖x i - n.2‖).sum)

/-- The Coulomb repulsion of the nuclei, with each pair counted once. -/
noncomputable def nuclearRepulsion : List (ℝ × Space) → ℝ
  | [] => 0
  | n :: rest => (rest.map fun m => n.1 * m.1 / ‖n.2 - m.2‖).sum + nuclearRepulsion rest

/-- `N` electrons, `up` of them with spin up, among fixed nuclei. -/
noncomputable def molecule (N up : ℕ) (nuclei : List (ℝ × Space)) : Particles N where
  mass _ := 1
  potential x := coulomb nuclei x + nuclearRepulsion nuclei
  Allowed := Pauli up

/-- The same particles, with a further condition on their wave function. -/
def Particles.restrict {N : ℕ} (S : Particles N) (P : ((Fin N → Space) → ℝ) → Prop) : Particles N :=
  { S with Allowed := fun ψ => S.Allowed ψ ∧ P ψ }

/-- The same particles, with `V` added to their potential energy. -/
def Particles.perturb {N : ℕ} (S : Particles N) (V : (Fin N → Space) → ℝ) : Particles N :=
  { S with potential := fun x => S.potential x + V x }

/-- The energy levels, by the min-max principle. They are counted from 0, with multiplicity. -/
noncomputable def Particles.level {N : ℕ} (S : Particles N) (k : ℕ) : ℝ :=
  sInf {E | ∃ ψ : Fin (k + 1) → (Fin N → Space) → ℝ, ∀ c : Fin (k + 1) → ℝ, ∑ a, c a ^ 2 = 1 →
    S.IsState (∑ a, c a • ψ a) ∧ S.energy (∑ a, c a • ψ a) ≤ E}

noncomputable def mean {N : ℕ} (f ψ : (Fin N → Space) → ℝ) : ℝ :=
  ∫ x, f x * ψ x ^ 2

/-- The value of `A` in the ground state, or its least value if there are several: the lower limit of
`A ψ` as the energy of `ψ` tends to the lowest. -/
noncomputable def Particles.groundValue {N : ℕ} (S : Particles N) (A : ((Fin N → Space) → ℝ) → ℝ) : ℝ :=
  sSup {a | ∃ ε > 0, ∀ ψ, S.IsState ψ → S.energy ψ ≤ S.groundEnergy + ε → a ≤ A ψ}

/-- The ground state's mean of a singular function, given as the limit of `f a` as `a` falls to 0. -/
noncomputable def Particles.singularMean {N : ℕ} (S : Particles N)
    (f : ℝ → (Fin N → Space) → ℝ) : ℝ :=
  Filter.liminf (fun a => S.groundValue (mean (f a))) (nhdsWithin 0 (Set.Ioi 0))

/-- As `a` falls to 0, `spike a ‖y‖` tends to Dirac's delta function in three dimensions. -/
noncomputable def spike (a r : ℝ) : ℝ :=
  3 * a ^ 2 / (4 * Real.pi * Real.sqrt (r ^ 2 + a ^ 2) ^ 5)

/-- The sum of `g` over the electrons with spin up, less its sum over those with spin down. -/
noncomputable def spinSum {N : ℕ} (up : ℕ) (g : Space → ℝ) (x : Fin N → Space) : ℝ :=
  ∑ i : Fin N, if i.val < up then g (x i) else -g (x i)

noncomputable def nuclei : List (ℝ × Space) :=
  [(14, !₂[0, 0, -0.237]), (5, !₂[0, 0, 0.663])]

noncomputable def quantity : ℝ :=
  (molecule 3 2 nuclei).singularMean fun a => spinSum 2 fun y => spike a ‖y - !₂[0, 0, 0.663]‖

def Claim (bound : ℝ) : Prop :=
  bound ≤ quantity
```

No numerical facts are assumed, so `Facts` below is just `True`.

## Proof

Comments that start with `-->` or `/->` are Lean's own output: what is new in the first goal and its hypotheses before the next tactic, apart from very long entries. In them, … is a subterm that hasn't changed since that goal or hypothesis was last shown.

```lean
noncomputable section
open Filter Topology
abbrev X := Fin 3 → Space
notation "Sm" => ContDiff ℝ ((⊤:ℕ∞):WithTop ℕ∞)
def P (g:X→ℝ) := ∃ h:X→ℝ, Integrable h ∧ (0≤∫ x,h x) ∧ ∀ x,h x≤g x
section
variable {g h u w:X→ℝ} {a:ℝ}
lemma P.m (p:P g) (H:∀ x,g x≤h x):P h := by
  obtain ⟨f,a,b,c⟩:=p; /-> f : X → ℝ;  a : Integrable f volume;  b : 0 ≤ ∫ (x : X), f x;  c : ∀ (x : X), f x ≤ g x -/ exact ⟨f,a,b,fun x=>(c x).trans (H x)⟩
lemma P.ad (p:P g) (q:P h):P fun x=>g x+h x := by
  obtain ⟨f,a,b,c⟩:=p; obtain ⟨k,d,e,l⟩:=q
  --> f : X → ℝ;  a : Integrable f volume;  b : 0 ≤ ∫ (x : X), f x;  c : ∀ (x : X), f x ≤ g x;  k : X → ℝ
  --> d : Integrable k volume;  e : 0 ≤ ∫ (x : X), k x;  l : ∀ (x : X), k x ≤ h x
  exact ⟨fun x=>f x+k x,a.add d,by rw [integral_add a d];linarith,fun x=>add_le_add (c x) (l x)⟩
lemma P.s (p:P g) (t:ℝ) (H:0≤t:=by positivity):P fun x=>t*g x := by
  obtain ⟨f,a,b,c⟩:=p
  --> f : X → ℝ;  a : Integrable f volume;  b : 0 ≤ ∫ (x : X), f x;  c : ∀ (x : X), f x ≤ g x
  exact ⟨fun x=>t*f x,a.const_mul t,by rw [integral_const_mul];positivity,fun x=>mul_le_mul_of_nonneg_left (c x) H⟩
lemma ps {g:Fin 3→X→ℝ} (p:∀ i,P (g i)):P fun x=>∑ i,g i x := by
  simpa only [Fin.sum_univ_three] using ((p 0).ad (p 1)).ad (p 2)
lemma pint (a:Integrable g) (b:Integrable h):P (fun x=>g x-h x) ↔ ∫ x,h x≤∫ x,g x := by
  have e:=integral_sub a b
  --> e : ∫ (a : X), g a - h a = (∫ (a : X), g a) - ∫ (a : X), h a
  constructor
  --> ⊢ (P fun x => g x - h x) → ∫ (x : X), h x ≤ ∫ (x : X), g x
  · rintro ⟨f,c,d,k⟩
    --> f : X → ℝ;  c : Integrable f volume;  d : 0 ≤ ∫ (x : X), f x
    --> k : ∀ (x : X), f x ≤ (fun x => g x - h x) x
    have :∫ x,f x≤∫ x,g x-h x:=integral_mono c (a.sub b) k
    linarith
  --> ⊢ ∫ (x : X), h x ≤ ∫ (x : X), g x → P fun x => g x - h x
  · exact fun H=>⟨fun x=>g x-h x,a.sub b,by linarith,fun _=>le_rfl⟩
def d (u:X→ℝ) (j k:Fin 3) (x:X) := fderiv ℝ u x (Pi.single j (EuclideanSpace.single k 1))
def q (u:X→ℝ) (j:Fin 3) (x:X) := ∑ k,d u j k x^2
lemma q0 (u j x):0≤q u j x := by unfold q;/-> ⊢ 0 ≤ ∑ k, d u j k x ^ 2 -/ positivity
lemma dc (s:Sm u) (j k):Continuous (d u j k) := (s.continuous_fderiv (by simp)).clm_apply continuous_const
lemma df (s:Sm u) (x):DifferentiableAt ℝ u x := s.differentiable (by simp) x
lemma dm (s:Sm u) (t:Sm w) (j k x):d (fun x=>u x*w x) j k x=u x*d w j k x+w x*d u j k x := by
  simp [d,fderiv_fun_mul (df s x) (df t x)]
structure G (u:X→ℝ):Prop where
  s:Sm u
  c:HasCompactSupport u
lemma G.i (U:G u) (c:Continuous g) (H:∀ x,u x=0 → (∀ j k,d u j k x=0) → g x=0:=by intro x h1 h2;simp [q,h1,h2]):Integrable g :=
  c.integrable_of_hasCompactSupport (HasCompactSupport.intro U.c fun x h=>H x (image_eq_zero_of_notMem_tsupport h) (by simp [d,fderiv_of_notMem_tsupport ℝ h]))
lemma ibp (U:G u) (s:Sm g) (j k):P fun x=> -(g x*(2*u x*d u j k x))-d g j k x*u x^2 := by
  have t:=U.s.mul U.s
  --> t : ContDiff ℝ ↑⊤ fun x => u x * u x
  have c:=U.s.continuous
  --> c : Continuous u
  have c1:=s.continuous
  --> c1 : Continuous g
  have c2:=dc U.s j k
  --> c2 : Continuous (d u j k)
  have A:Integrable fun x=>d g j k x*(u x*u x):=U.i ((dc s j k).mul t.continuous)
  have B:Integrable fun x=>g x*d (fun x=>u x*u x) j k x:=U.i (c1.mul (dc t j k)) (by intro x h _;/-> x : X;  h : u x = 0;  a✝ : ∀ (j k : Fin 3), d u j k x = 0  ⊢ g x * d (fun x => u x * u x) j k x = 0 -/ simp [dm U.s U.s,h])
  have C:Integrable fun x=>g x*(u x*u x):=U.i (by fun_prop)
  have e:∫ x,g x*d (fun x=>u x*u x) j k x= -∫ x,d g j k x*(u x*u x):=
    integral_mul_fderiv_eq_neg_fderiv_mul_of_integrable A B C (fun x _=>df s x) (fun x _=>df t x)
  refine ((pint B.neg A).2 (by simp [integral_neg,e])).m fun x=>?_
  --> x : X  ⊢ (-fun x => g x * d (fun x => u x * u x) j k x) x - d g j k x * (u x * u x) ≤ …
  simp only [Pi.neg_apply,dm U.s U.s];/-> ⊢ -(g x * (u x * d u j k x + u x * d u j k x)) - d g j k x * (u x * u x) ≤ … -/ linarith
def f (a:ℝ) (y:Space) := (√(‖y‖^2+a^2))⁻¹
lemma f0 (a y):0≤f a y := by unfold f;positivity
lemma ns (y:Space):‖y‖^2=y 0^2+y 1^2+y 2^2 := by simp [EuclideanSpace.norm_sq_eq,Fin.sum_univ_three]
lemma f1 (A:0<a) (y:Space):f a y^2*(y 0^2+y 1^2+y 2^2+a^2)=1 := by
  rw [←ns,f,inv_pow,Real.sq_sqrt (by positivity)];field_simp
lemma f2 (A:0<a) (y:Space):f a y^2*(y 0^2+y 1^2+y 2^2)≤1 := by
  linarith [f1 A y,sq_nonneg (f a y*a)]
lemma fb (A:0<a) (y):f a y≤a⁻¹ := inv_anti₀ A (Real.le_sqrt_of_sq_le (by linarith [sq_nonneg ‖y‖]))
lemma fs (A:0<a) {y:X→Space} (s:Sm y):Sm fun x=>f a (y x) :=
  (((s.norm_sq ℝ).add contDiff_const).sqrt fun x=>by positivity).inv fun x=>by positivity
abbrev pr (j:Fin 3):X→L[ℝ]Space := ContinuousLinearMap.proj j
lemma pa (j x):pr j x=x j := rfl
lemma fd (A:0<a) (L:X→L[ℝ]Space) (c j k x):d (fun x=>f a (L x-c)) j k x= -f a (L x-c)^3*inner ℝ (L x-c) (L (Pi.single j (EuclideanSpace.single k 1))) := by
  have h:=(((L.hasFDerivAt (x:=x)).sub_const c).norm_sq.add_const (a^2)).sqrt (by positivity)
  --> h : HasFDerivAt (fun y => √(‖L y - c‖ ^ 2 + a ^ 2)) ((1 / (2 * √(‖L x - c‖ ^ 2 + a ^ 2))) • 2 • (innerSL ℝ) (L x - c) ∘SL L) x
  have h2:HasFDerivAt (fun x=>f a (L x-c)) _ x:=(hasDerivAt_inv (by positivity)).comp_hasFDerivAt x h
  --> h2 : HasFDerivAt (fun x => f a (L x - c)) (-(√(‖L x - c‖ ^ 2 + a ^ 2) ^ 2)⁻¹ • (1 / (2 * √(‖L x - c‖ ^ 2 + a ^ 2))) • 2 • (innerSL ℝ) (L x - c) ∘SL L) x
  rw [d,h2.fderiv,f]
  --> ⊢ (-(√(‖L x - c‖ ^ 2 + a ^ 2) ^ 2)⁻¹ • (1 / (2 * √(‖L x - c‖ ^ 2 + a ^ 2))) • 2 • (innerSL ℝ) (L x - c) ∘SL L) … = -(√(‖L x - c‖ ^ 2 + a ^ 2))⁻¹ ^ 3 * inner ℝ (L x - c) (L (Pi.single j (EuclideanSpace.single k 1)))
  generalize L x-c=y
  --> y : Space
  --> ⊢ (-(√(‖y‖ ^ 2 + a ^ 2) ^ 2)⁻¹ • (1 / (2 * √(‖y‖ ^ 2 + a ^ 2))) • 2 • (innerSL ℝ) y ∘SL L) … = -(√(‖y‖ ^ 2 + a ^ 2))⁻¹ ^ 3 * inner ℝ y …
  generalize √(‖y‖^2+a^2)=s
  --> s : ℝ  ⊢ (-(s ^ 2)⁻¹ • (1 / (2 * s)) • 2 • (innerSL ℝ) y ∘SL L) … = -s⁻¹ ^ 3 * …
  simp;/-> ⊢ (s ^ 2)⁻¹ * (s⁻¹ * 2⁻¹ * (2 * …)) = (s ^ 3)⁻¹ * inner ℝ y (L (Pi.single j (EuclideanSpace.single k 1))) -/ ring
lemma fp (A:0<a) (i c j k x):d (fun x=>f a (x i-c)) j k x=if i=j then -f a (x i-c)^3*(x i-c) k else 0 := by
  refine (fd A (pr i) c j k x).trans ?_
  --> ⊢ -f a ((pr i) x - c) ^ 3 * inner ℝ ((pr i) x - c) ((pr i) (Pi.single j (EuclideanSpace.single k 1))) = …
  by_cases h:i=j <;> simp [h,EuclideanSpace.inner_single_right]
def Ax (L:X→L[ℝ]Space) (j:Fin 3) := ∀ v,L (Pi.single j v)=v
lemma ax (j):Ax (pr j) j := by simp [Ax]
lemma rad (U:G u) (s:Sm w) (A:0<a) {L j} (H:Ax L j) (c:Space):P fun x=>∑ k,
  -(2*w x*f a (L x-c)*(L x-c) k*u x*d u j k x+(w x*(f a (L x-c)-f a (L x-c)^3*(L x-c) k^2)+f a (L x-c)*(L x-c) k*d w j k x)*u x^2) := by
  refine ps fun k=>?_
  --> k : Fin 3  ⊢ P fun x => …
  have s1:Sm fun x=>f a (L x-c):=fs A (by fun_prop)
  have s2:Sm fun x=>(L x-c) k:=(EuclideanSpace.proj k:Space→L[ℝ]ℝ).contDiff.comp (L.contDiff.sub contDiff_const)
  refine (ibp U (s.mul (s1.mul s2)) j k).m fun x=>?_
  --> x : X
  --> ⊢ -(w x * (f a (L x - c) * (L x - c).ofLp k) * (2 * u x * d u j k x)) - d (fun x => w x * (f a (L x - c) * (L x - c).ofLp k)) j k x * u x ^ 2 ≤ …
  have h:HasFDerivAt (fun x=>(L x-c) k) _ x:=(EuclideanSpace.proj k:Space→L[ℝ]ℝ).hasFDerivAt.comp x (L.hasFDerivAt.sub_const c)
  --> h : HasFDerivAt (fun x => (L x - c).ofLp k) (EuclideanSpace.proj k ∘SL L) x
  have e:d (fun x=>(L x-c) k) j k x=1:=by rw [d,h.fderiv];/-> ⊢ (EuclideanSpace.proj k ∘SL L) (Pi.single j (EuclideanSpace.single k 1)) = 1 -/ simp [H _]
  rw [dm s (s1.mul s2),dm s1 s2,e,fd A,H,EuclideanSpace.inner_single_right]
  --> ⊢ … - (w x * (f a (L x - c) * 1 + (L x - c).ofLp k * (-f a (L x - c) ^ 3 * (1 * (starRingEnd ((fun x => ℝ) k)) ((L x - c).ofLp k)))) + …) * u x ^ 2 ≤ -(2 * w x * f a (L x - c) * (L x - c).ofLp k * u x * d u j k x + (w x * (f a (L x - c) - f a (L x - c) ^ 3 * (L x - c).ofLp k ^ 2) + f a (L x - c) * (L x - c).ofLp k * d w j k x) * u x ^ 2)
  simp only [conj_trivial];/-> ⊢ … - (w x * (f a (L x - c) * 1 + (L x - c).ofLp k * (-f a (L x - c) ^ 3 * (1 * (L x - c).ofLp k))) + …) * u x ^ 2 ≤ … -/ linarith
macro "s3":tactic=>`(tactic|simp only [Fin.sum_univ_three,pa,if_true])
lemma wr (U:G u) (s:Sm w) (W:∀ x,0≤w x) (A:0<a) {L j} (H:Ax L j) (c:Space) (t:ℝ) (T:0≤t):P fun x=>
  w x*(q u j x+t^2*u x^2)/2-t*w x*u x^2*f a (L x-c)-t/2*u x^2*∑ k,f a (L x-c)*(L x-c) k*d w j k x := by
  refine ((rad U s A H c).s (t/2)).m fun x=>?_
  --> x : X
  --> ⊢ t / 2 * ∑ k, -(2 * w x * f a (L x - c) * (L x - c).ofLp k * u x * d u j k x + (w x * (f a (L x - c) - f a (L x - c) ^ 3 * (L x - c).ofLp k ^ 2) + …) * u x ^ 2) ≤ w x * (q u j x + t ^ 2 * u x ^ 2) / 2 - t * w x * u x ^ 2 * f a (L x - c) - t / 2 * u x ^ 2 * ∑ k, f a (L x - c) * (L x - c).ofLp k * d w j k x
  generalize L x-c=y
  --> y : Space
  --> ⊢ t / 2 * ∑ k, -(2 * w x * f a y * y.ofLp k * u x * d u j k x + (w x * (f a y - f a y ^ 3 * y.ofLp k ^ 2) + f a y * y.ofLp k * d w j k x) * u x ^ 2) ≤ … - t * w x * u x ^ 2 * f a y - t / 2 * u x ^ 2 * ∑ k, f a y * y.ofLp k * d w j k x
  have W:=W x
  --> W : 0 ≤ w x
  have b:=fun k=>mul_nonneg W (sq_nonneg (d u j k x+t*f a y*y k*u x))
  --> b : ∀ (k : Fin 3), 0 ≤ w x * (d u j k x + t * f a y * y.ofLp k * u x) ^ 2
  have z:=f0 a y
  --> z : 0 ≤ f a y
  have e:=mul_le_mul_of_nonneg_left (f2 A y) (show 0≤w x*u x^2*(t^2+t*f a y) by positivity)
  --> e : w x * u x ^ 2 * (t ^ 2 + t * f a y) * (f a y ^ 2 * (y.ofLp 0 ^ 2 + y.ofLp 1 ^ 2 + y.ofLp 2 ^ 2)) ≤ w x * u x ^ 2 * (t ^ 2 + t * f a y) * 1
  unfold q;s3;linarith [b 0,b 1,b 2]
lemma fat {y:X→Space} (s:Sm y) (I:Integrable g) (J:Integrable h) (z:∀ x,0≤h x) (H:∀ a>0,P fun x=>g x-h x*f a (y x)):
  Integrable (fun x=>h x/‖y x‖) ∧ P fun x=>g x-h x/‖y x‖ := by
  let b (n:ℕ):ℝ:=1/(n+1)
  have B (n):0<b n:=by positivity
  have i (n):Integrable fun x=>h x*f (b n) (y x):=J.mul_bdd (fs (B n) s).continuous.aestronglyMeasurable (.of_forall fun x=>by rw [Real.norm_of_nonneg (f0 _ _)];/-> n : ℕ;  x : X  ⊢ f (b n) (y x) ≤ ?m.148 n -/ exact fb (B n) _)
  have l:=fun n=>(pint I (i n)).1 (H _ (B n))
  --> l : ∀ (n : ℕ), ∫ (x : X), h x * f (b n) (y x) ≤ ∫ (x : X), g x
  have p:=fun n x=>mul_nonneg (z x) (f0 (b n) (y x))
  --> p : ∀ (n : ℕ) (x : X), 0 ≤ h x * f (b n) (y x)
  have m:AEStronglyMeasurable (fun x=>h x/‖y x‖) volume:=(J.aemeasurable.div s.continuous.norm.aemeasurable).aestronglyMeasurable
  have o:0≤ᵐ[volume] fun x=>h x/‖y x‖:=.of_forall fun x=>div_nonneg (z x) (norm_nonneg _)
  have K:∫⁻ x,ENNReal.ofReal (h x/‖y x‖)≤ENNReal.ofReal (∫ x,g x):=by
    refine (lintegral_mono fun x=>?_).trans ((lintegral_liminf_le' (u:=atTop) fun n=>(i n).aemeasurable.ennreal_ofReal).trans ?_)
    --> x : X  ⊢ ENNReal.ofReal (h x / ‖y x‖) ≤ liminf (fun i => ENNReal.ofReal (h x * f (b i) (y x))) atTop
    · by_cases e:y x=0
      --> e : y x = 0
      · simp [e]
      --> e : ¬y x = 0
      have c:ContinuousAt (fun a=>h x*f a (y x)) 0:=continuousAt_const.mul (ContinuousAt.inv₀ (by fun_prop) (by simpa using e))
      refine le_trans ?_ (ENNReal.tendsto_ofReal (c.tendsto.comp tendsto_one_div_add_atTop_nhds_zero_nat)).liminf_eq.ge
      --> ⊢ ENNReal.ofReal (h x / ‖y x‖) ≤ ENNReal.ofReal (h x * f 0 (y x))
      simp [f,div_eq_mul_inv]
    --> ⊢ liminf (fun i => ∫⁻ (a : X), ENNReal.ofReal (h a * f (b i) (y a))) atTop ≤ ENNReal.ofReal (∫ (x : X), g x)
    · refine liminf_le_of_frequently_le' (.of_forall fun n=>?_)
      --> n : ℕ  ⊢ ∫⁻ (a : X), ENNReal.ofReal (h a * f (b n) (y a)) ≤ ENNReal.ofReal (∫ (x : X), g x)
      rw [←ofReal_integral_eq_lintegral_ofReal (i n) (.of_forall (p n))]
      --> ⊢ ENNReal.ofReal (∫ (x : X), h x * f (b n) (y x)) ≤ ENNReal.ofReal (∫ (x : X), g x)
      exact ENNReal.ofReal_le_ofReal (l n)
  have r:Integrable fun x=>h x/‖y x‖:=⟨m,(hasFiniteIntegral_iff_ofReal o).2 (K.trans_lt ENNReal.ofReal_lt_top)⟩
  rw [←ofReal_integral_eq_lintegral_ofReal r o] at K
  --> K : ENNReal.ofReal (∫ (x : X), h x / ‖y x‖) ≤ ENNReal.ofReal (∫ (x : X), g x)
  exact ⟨r,(pint I r).2 ((ENNReal.ofReal_le_ofReal_iff ((integral_nonneg (p 0)).trans (l 0))).1 K)⟩
lemma qc (U:G u) (j):Continuous (q u j) := continuous_finset_sum _ fun k _=>(dc U.s j k).pow 2
lemma co (U:G u) (s:Sm w) (W:∀ x,0≤w x) {L j} (H:Ax L j) (D:∀ k x,d w j k x=0) (t:ℝ) (T:0≤t) (c:Space):
  Integrable (fun x=>t*w x*u x^2/‖L x-c‖) ∧ P fun x=>w x*(q u j x+t^2*u x^2)/2-t*w x*u x^2/‖L x-c‖ := by
  have:=U.s.continuous;have:=s.continuous;have:=qc U j
  --> this✝¹ : Continuous u;  this✝ : Continuous w;  this : Continuous (q u j)
  refine fat (by fun_prop) (U.i (by fun_prop)) (U.i (by fun_prop)) (fun x=>by have:=W x;positivity) fun a A=>?_
  --> a : ℝ;  A : a > 0
  --> ⊢ P fun x => w x * (q u j x + t ^ 2 * u x ^ 2) / 2 - t * w x * u x ^ 2 * f a (L x - c)
  simpa [D] using wr U s W A H c t T
lemma own (U:G u) (A:0<a) (j b c):P fun x=>f a (x j-b)*(q u j x+1444*u x^2)-38*f a (x j-b)*u x^2/‖x j-c‖ := by
  have s:Sm fun x:X=>f a (x j-b):=fs A (by fun_prop)
  have:=U.s.continuous;have:=qc U j
  --> this✝ : Continuous u;  this : Continuous (q u j)
  refine (fat (by fun_prop) (U.i (s.continuous.fun_mul (by fun_prop))) (U.i ((s.continuous.const_mul 38).fun_mul (by fun_prop))) (fun x=>by have:=f0 a (x j-b);positivity) fun e E=>?_).2
  --> e : ℝ;  E : e > 0
  --> ⊢ P fun x => f a (x j - b) * (q u j x + 1444 * u x ^ 2) - 38 * f a (x j - b) * u x ^ 2 * f e (x j - c)
  refine ((wr U s (fun _=>f0 _ _) A (ax j) b 38 (by simp)).ad (wr U s (fun _=>f0 _ _) E (ax j) c 38 (by simp))).m fun x=>?_
  --> x : X
  --> ⊢ f a (x j - b) * (q u j x + 38 ^ 2 * u x ^ 2) / 2 - 38 * f a (x j - b) * u x ^ 2 * f a ((pr j) x - b) - 38 / 2 * u x ^ 2 * ∑ k, f a ((pr j) x - b) * ((pr j) x - b).ofLp k * d (fun x => f a (x j - b)) j k x + (f a (x j - b) * (q u j x + 38 ^ 2 * u x ^ 2) / 2 - 38 * f a (x j - b) * u x ^ 2 * f e ((pr j) x - c) - 38 / 2 * u x ^ 2 * ∑ k, f e ((pr j) x - c) * ((pr j) x - c).ofLp k * d (fun x => f a (x j - b)) j k x) ≤ …
  simp only [fp A];s3
  generalize x j-b=y,x j-c=z
  --> y z : Space  ⊢ (long)
  have h:=fun k=>sq_nonneg (u x*f a y*(f a y*y k-f e z*z k))
  --> h : ∀ (k : Fin 3), 0 ≤ (u x * f a y * (f a y * y.ofLp k - f e z * z.ofLp k)) ^ 2  ⊢ (long)
  have n:=sq_nonneg (u x*f a y)
  --> n : 0 ≤ (u x * f a y) ^ 2  ⊢ (long)
  linarith [h 0,h 1,h 2,mul_le_mul_of_nonneg_left (f2 A y) n,mul_le_mul_of_nonneg_left (f2 E z) n]
def B:Space:=!₂[0,0,0.663]
def C:Space:=!₂[0,0,-0.237]
def At (y:Space):=14/‖y-C‖+5/‖y-B‖
def R (x:X):=1/‖x 1-x 0‖+1/‖x 2-x 0‖+1/‖x 2-x 1‖
abbrev M:=molecule 3 2 nuclei
def E:=M.groundEnergy-nuclearRepulsion nuclei
def en (z:ℝ) (u:X→ℝ) (x:X):=(∑ j,q u j x)/2+(R x-∑ j,At (x j)-z)*u x^2
lemma R0 (x):0≤R x:=by unfold R;positivity
lemma A0 (x:X):0≤∑ j,At (x j):=by unfold At;/-> ⊢ 0 ≤ ∑ j, (14 / ‖x j - C‖ + 5 / ‖x j - B‖) -/ positivity
lemma att (U:G u) (s:Sm w) (W:∀ x,0≤w x) (j) (D:∀ k x,d w j k x=0) (t:ℝ) (T:0≤t):P fun x=>w x*((q u j x+t^2*u x^2)/2-t/19*At (x j)*u x^2) := by
  have h:=co U s W (ax j) D t T
  --> h : ∀ (c : Space), Integrable (fun x => t * w x * u x ^ 2 / ‖(pr j) x - c‖) volume ∧ P fun x => w x * (q u j x + t ^ 2 * u x ^ 2) / 2 - t * w x * u x ^ 2 / ‖(pr j) x - c‖
  refine (((h C).2.s (14/19)).ad ((h B).2.s (5/19))).m fun x=>le_of_eq ?_
  --> x : X
  --> ⊢ 14 / 19 * (w x * (q u j x + t ^ 2 * u x ^ 2) / 2 - t * w x * u x ^ 2 / ‖(pr j) x - C‖) + 5 / 19 * (w x * (q u j x + t ^ 2 * u x ^ 2) / 2 - t * w x * u x ^ 2 / ‖(pr j) x - B‖) = …
  simp only [At,pa];/-> ⊢ 14 / 19 * (… - t * w x * u x ^ 2 / ‖x j - C‖) + 5 / 19 * (… - t * w x * u x ^ 2 / ‖x j - B‖) = w x * ((q u j x + t ^ 2 * u x ^ 2) / 2 - t / 19 * (14 / ‖x j - C‖ + 5 / ‖x j - B‖) * u x ^ 2) -/ ring
lemma at1 (U:G u) (t:ℝ) (T:0≤t) (j):P fun x=>(q u j x+t^2*u x^2)/2-t/19*At (x j)*u x^2 := by
  simpa using att (w:=fun _=>1) U contDiff_const (by simp) j (by simp [d]) t T
lemma ic (U:G u) {L j} (H:Ax L j) (c):Integrable fun x=>u x^2/‖L x-c‖ := by
  simpa using (co (w:=fun _=>1) U contDiff_const (by simp) H (by simp [d]) 1 (by simp) c).1
lemma i2 (U:G u):Integrable fun x=>u x^2:=U.i (U.s.continuous.pow 2)
lemma iq (U:G u):Integrable fun x=>(∑ j,q u j x)/2:=U.i (by have:=qc U;/-> this : ∀ (j : Fin 3), Continuous (q u j)  ⊢ Continuous fun x => (∑ j, q u j x) / 2 -/ fun_prop)
lemma ir (U:G u):Integrable fun x=>R x*u x^2 := by
  have h (i j) (n:j≠i):=ic U (L:=pr i-pr j) (j:=i) (by simp [Ax,n]) 0
  --> h : ∀ (i j : Fin 3), j ≠ i → Integrable (fun x => u x ^ 2 / ‖(pr i - pr j) x - 0‖) volume
  refine (((h 1 0 (by decide)).add (h 2 0 (by decide))).add (h 2 1 (by decide))).congr (.of_forall fun x=>?_)
  --> x : X
  --> ⊢ (((fun x => u x ^ 2 / ‖(pr 1 - pr 0) x - 0‖) + fun x => u x ^ 2 / ‖(pr 2 - pr 0) x - 0‖) + fun x => u x ^ 2 / ‖(pr 2 - pr 1) x - 0‖) x = (fun x => R x * u x ^ 2) x
  simp [R];/-> ⊢ u x ^ 2 / ‖x 1 - x 0‖ + u x ^ 2 / ‖x 2 - x 0‖ + u x ^ 2 / ‖x 2 - x 1‖ = (‖x 1 - x 0‖⁻¹ + ‖x 2 - x 0‖⁻¹ + ‖x 2 - x 1‖⁻¹) * u x ^ 2 -/ ring
lemma ie (U:G u) (z):Integrable (en z u) := by
  have h (j):=((ic U (ax j) C).const_mul 14).add ((ic U (ax j) B).const_mul 5)
  --> h : ∀ (j : Fin 3), Integrable ((fun x => 14 * (u x ^ 2 / ‖(pr j) x - C‖)) + fun x => 5 * (u x ^ 2 / ‖(pr j) x - B‖)) volume
  refine ((((iq U).add (ir U)).sub (((h 0).add (h 1)).add (h 2))).sub ((i2 U).const_mul z)).congr (.of_forall fun x=>?_)
  --> x : X
  --> ⊢ (((fun x => (∑ j, q u j x) / 2) + fun x => R x * u x ^ 2) - (((fun x => 14 * (u x ^ 2 / ‖(pr 0) x - C‖)) + fun x => 5 * (u x ^ 2 / ‖(pr 0) x - B‖)) + ((fun x => 14 * (u x ^ 2 / ‖(pr 1) x - C‖)) + fun x => 5 * (u x ^ 2 / ‖(pr 1) x - B‖)) + ((fun x => 14 * (u x ^ 2 / ‖(pr 2) x - C‖)) + fun x => 5 * (u x ^ 2 / ‖(pr 2) x - B‖))) - fun x => z * u x ^ 2) x = en z u x
  simp [en,At,Fin.sum_univ_three];/-> ⊢ (q u 0 x + q u 1 x + q u 2 x) / 2 + R x * u x ^ 2 - (14 * (u x ^ 2 / ‖x 0 - C‖) + 5 * (u x ^ 2 / ‖x 0 - B‖) + (14 * (u x ^ 2 / ‖x 1 - C‖) + 5 * (u x ^ 2 / ‖x 1 - B‖)) + (14 * (u x ^ 2 / ‖x 2 - C‖) + 5 * (u x ^ 2 / ‖x 2 - B‖))) - z * u x ^ 2 = (q u 0 x + q u 1 x + q u 2 x) / 2 + (R x - (14 / ‖x 0 - C‖ + 5 / ‖x 0 - B‖ + (14 / ‖x 1 - C‖ + 5 / ‖x 1 - B‖) + (14 / ‖x 2 - C‖ + 5 / ‖x 2 - B‖)) - z) * u x ^ 2 -/ ring
lemma sg (S:M.IsState u):G u:=⟨S.1,S.2.1⟩
lemma cn (S:M.IsState u) (c:ℝ):∫ x,c*u x^2=c:=by rw [integral_const_mul,S.2.2.2,mul_one]
lemma ee (S:M.IsState u) (z):M.energy u=(∫ x,en z u x)+(z+nuclearRepulsion nuclei) := by
  rw [←cn S (z+_),←integral_add (ie (sg S) z) ((i2 (sg S)).const_mul _)]
  --> ⊢ M.energy u = ∫ (a : X), en z u a + (z + nuclearRepulsion nuclei) * u a ^ 2
  refine integral_congr_ae (.of_forall fun x=>?_)
  --> x : Fin 3 → Space  ⊢ (fun x => kinetic M.mass u x + M.potential x * u x ^ 2) x = (fun a => …) x
  have h:coulomb nuclei x=R x-∑ j,At (x j):=by
    rw [show nuclei=[(14,C),(5,B)] from rfl]
    --> ⊢ coulomb [(14, C), (5, B)] x = R x - ∑ j, At (x j)
    simp [coulomb,Fin.sum_univ_three,R,At,show Finset.Iio (0:Fin 3)=∅ by decide,show Finset.Iio (1:Fin 3)={0} by decide,show Finset.Iio (2:Fin 3)={0,1} by decide];/-> ⊢ ‖x 1 - x 0‖⁻¹ + (‖x 2 - x 0‖⁻¹ + ‖x 2 - x 1‖⁻¹) = ‖x 1 - x 0‖⁻¹ + ‖x 2 - x 0‖⁻¹ + ‖x 2 - x 1‖⁻¹ -/ ring
  simp only [M,molecule,h,en,kinetic,q,d,Fin.sum_univ_three];ring
lemma gl (S:M.IsState u):M.groundEnergy≤M.energy u := by
  refine csInf_le ⟨-600+nuclearRepulsion nuclei,?_⟩ ⟨u,S,rfl⟩
  rintro _ ⟨u,S,rfl⟩
  have h:=(pint (ie (sg S) (-600)) (i2 (sg S))).1 ((ps (at1 (sg S) 19 (by simp))).m fun x=>by
    unfold en;s3;linarith [sq_nonneg (u x),mul_nonneg (R0 x) (sq_nonneg (u x))])
  linarith [ee S (-600),S.2.2.2]
lemma nm (U:G u) (p:Pauli 2 u) (n:0<∫ x,u x^2):∃ c:ℝ,0<c ∧ M.IsState fun x=>c*u x := by
  refine ⟨(√(∫ x,u x^2))⁻¹,by positivity,contDiff_const.mul U.s,U.c.mul_left,fun i j a b x=>by simp [p i j a b x],?_⟩
  --> ⊢ ∫ (x : Fin 3 → Space), (fun x => (√(∫ (x : X), u x ^ 2))⁻¹ * u x) x ^ 2 = 1
  simp only [mul_pow,integral_const_mul,inv_pow,Real.sq_sqrt n.le,inv_mul_cancel₀ n.ne']
lemma np (U:G u) {x} (h:u x≠0):0<∫ x,u x^2 :=
  integral_pos_of_integrable_nonneg_nonzero (x:=x) (U.s.continuous.pow 2) (i2 U) (fun x=>sq_nonneg _) (pow_ne_zero 2 h)
lemma ep (U:G u) (p:Pauli 2 u):P (en E u) := by
  refine ⟨_,ie U E,?_,fun _=>le_rfl⟩
  --> ⊢ 0 ≤ ∫ (x : X), en E u x
  by_cases h:u=fun _=>0
  --> h : u = fun x => 0
  · simp [h,en,q,d]
  --> h : ¬u = fun x => 0
  obtain ⟨x,h⟩:=Function.ne_iff.1 h
  --> x : X;  h : u x ≠ 0
  obtain ⟨c,z,S⟩:=nm U p (np U h)
  --> c : ℝ;  z : 0 < c;  S : M.IsState fun x => c * u x
  have e (x):en E (fun x=>c*u x) x=c^2*en E u x:=by
    simp only [en,q,dm contDiff_const U.s];simp [d,Fin.sum_univ_three];ring
  have k:=ee S E
  --> k : (M.energy fun x => c * u x) = (∫ (x : X), en E (fun x => c * u x) x) + (E + nuclearRepulsion nuclei)
  simp only [e,integral_const_mul] at k
  --> k : (M.energy fun x => c * u x) = (c ^ 2 * ∫ (a : X), en E u a) + (E + nuclearRepulsion nuclei)
  have:E=M.groundEnergy-nuclearRepulsion nuclei:=rfl
  exact nonneg_of_mul_nonneg_right (by linarith [gl S]) (pow_pos z 2)
lemma ex:∃ u,M.IsState u := …  -- left out, as it's proved elsewhere
lemma E0:E≤0 := …  -- left out, as it's proved elsewhere
def gr (a:ℝ) (j k:Fin 3) (x:X):= -f a (x j-B)^3*(x j-B) k
lemma sp (a y):spike a ‖y‖=3*a^2*f a y^5/4/Real.pi:=by unfold spike f;/-> ⊢ 3 * a ^ 2 / (4 * Real.pi * √(‖y‖ ^ 2 + a ^ 2) ^ 5) = 3 * a ^ 2 * (√(‖y‖ ^ 2 + a ^ 2))⁻¹ ^ 5 / 4 / Real.pi -/ ring
lemma one (U:G u) (A:0<a) (i):P fun x=>f a (x i-B)*(en E u x+1083*u x^2)+u x/2*(∑ k,gr a i k x*d u i k x)-Real.pi*spike a ‖x i-B‖*u x^2 := by
  have s:Sm fun x:X=>f a (x i-B):=fs A (by fun_prop)
  have h (j):P fun x=>f a (x i-B)*(q u j x/2+((if i=j then 722 else 361/2)-At (x j))*u x^2):=by
    by_cases e:i=j
    --> e : i = j
    · refine (((own U A j B C).s (14/38)).ad ((own U A j B B).s (5/38))).m fun x=>le_of_eq ?_
      --> x : X
      --> ⊢ 14 / 38 * (f a (x j - B) * (q u j x + 1444 * u x ^ 2) - 38 * f a (x j - B) * u x ^ 2 / ‖x j - C‖) + 5 / 38 * (f a (x j - B) * (q u j x + 1444 * u x ^ 2) - 38 * f a (x j - B) * u x ^ 2 / ‖x j - B‖) = …
      simp only [e,if_true,At];/-> ⊢ … = f a (x j - B) * (q u j x / 2 + (722 - (14 / ‖x j - C‖ + 5 / ‖x j - B‖)) * u x ^ 2) -/ ring
    --> e : ¬i = j
    · refine (att U s (fun _=>f0 _ _) j (by simp [fp A,e]) 19 (by simp)).m fun x=>?_
      --> x : X  ⊢ f a (x i - B) * ((q u j x + 19 ^ 2 * u x ^ 2) / 2 - 19 / 19 * At (x j) * u x ^ 2) ≤ …
      rw [if_neg e];/-> ⊢ … ≤ f a (x i - B) * (q u j x / 2 + (361 / 2 - At (x j)) * u x ^ 2) -/ linarith
  refine ((ps h).ad ((rad U (s.mul s) A (ax i) B).s (1/4))).m fun x=>?_
  --> x : X  ⊢ (long)
  have e:∑ j,(if i=j then 722 else 361/2:ℝ)=1083:=by s3;/-> ⊢ (((if i = 0 then 722 else 361 / 2) + if i = 1 then 722 else 361 / 2) + if i = 2 then 722 else 361 / 2) = 1083 -/ fin_cases i <;> norm_num [Fin.ext_iff]
  simp only [dm s s,fp A,sp,mul_div_cancel₀ _ Real.pi_ne_zero,gr,en,Fin.sum_univ_three,pa,if_true] at e ⊢
  --> e : (((if i = 0 then 722 else 361 / 2) + if i = 1 then 722 else 361 / 2) + if i = 2 then 722 else 361 / 2) = 1083
  --> ⊢ (long)
  generalize x i-B=y
  --> y : Space  ⊢ (long)
  have p:=mul_nonneg (mul_nonneg (f0 a y) (sq_nonneg (u x))) (sub_nonneg.2 (E0.trans (R0 x)))
  --> p : 0 ≤ f a y * u x ^ 2 * (R x - E)  ⊢ (long)
  linear_combination p+f a y*u x^2*e+3/4*f a y^3*u x^2*f1 A y
lemma hy (U:G u) (A:0<a) (j) (c:ℝ) (H:c=0∨c=1):P fun x=>q u j x/2+(361/2+1755/2*c-At (x j)-27*c*f a (x j-B))*u x^2 := by
  rcases H with rfl|rfl
  --> ⊢ P fun x => q u j x / 2 + (361 / 2 + 1755 / 2 * 0 - At (x j) - 27 * 0 * f a (x j - B)) * u x ^ 2
  · exact (at1 U 19 (by simp) j).m fun x=>by linarith
  --> ⊢ P fun x => q u j x / 2 + (361 / 2 + 1755 / 2 * 1 - At (x j) - 27 * 1 * f a (x j - B)) * u x ^ 2
  refine (((at1 U 46 (by simp) j).s (19/46)).ad ((wr (w:=fun _=>1) U contDiff_const (by simp) A (ax j) B 46 (by simp)).s (27/46))).m fun x=>?_
  --> x : X
  --> ⊢ 19 / 46 * ((q u j x + 46 ^ 2 * u x ^ 2) / 2 - 46 / 19 * At (x j) * u x ^ 2) + 27 / 46 * (1 * (q u j x + 46 ^ 2 * u x ^ 2) / 2 - 46 * 1 * u x ^ 2 * f a ((pr j) x - B) - 46 / 2 * u x ^ 2 * ∑ k, f a ((pr j) x - B) * ((pr j) x - B).ofLp k * d (fun x => 1) j k x) ≤ …
  simp [d];/-> ⊢ … + 27 / 46 * ((q u j x + 46 ^ 2 * u x ^ 2) / 2 - 46 * u x ^ 2 * f a (x j - B)) ≤ q u j x / 2 + (361 / 2 + 1755 / 2 - At (x j) - 27 * f a (x j - B)) * u x ^ 2 -/ linarith
lemma key (A:0<a) (c:Fin 3→ℝ) (H:∀ j,c j=0∨c j=1) (c1:c 0=c 1):∃ e>0,∀ u,M.IsState u→M.energy u≤M.groundEnergy+e→
  P fun x=>(21721+35197.5*∑ j,c j-Real.pi*∑ j,c j*spike a ‖x j-B‖)*u x^2 := by
  let F (x:X):=∑ j,c j*f a (x j-B)
  have s (i):Sm fun x:X=>f a (x i-B):=fs A (by fun_prop)
  have sF:Sm F:=ContDiff.sum fun j _=>contDiff_const.mul (s j)
  have dF (j k x):d F j k x=c j*gr a j k x:=by
    have h:HasFDerivAt F _ x:=HasFDerivAt.fun_sum fun i _=>(df (s i) x).hasFDerivAt.const_mul (c i)
    --> h : HasFDerivAt F (∑ i, c i • fderiv ℝ (fun x => f a (x i - B)) x) x
    have:d F j k x=∑ i,c i*d (fun x=>f a (x i-B)) j k x:=by simp [d,h.fderiv]
    simp [this,fp A,gr]
  obtain ⟨K,K0,K1,K2⟩:∃ K:ℝ,0<K∧(∀ x,F x^2≤K)∧∀ j x,q F j x≤K:=by
    refine ⟨(3*a⁻¹)^2+a⁻¹^4,by positivity,fun x=>le_add_of_le_of_nonneg ?_ (by positivity),fun j x=>le_add_of_nonneg_of_le (by positivity) ?_⟩
    --> x : X  ⊢ F x ^ 2 ≤ (3 * a⁻¹) ^ 2
    · have b (j):0≤c j*f a (x j-B)∧c j*f a (x j-B)≤a⁻¹:=by rcases H j with h|h <;> simp [h,f0,fb A,A.le]
      refine pow_le_pow_left₀ (Finset.sum_nonneg fun j _=>(b j).1) ?_ 2
      --> ⊢ ∑ i, c i * f a (x i - B) ≤ 3 * a⁻¹
      s3;/-> ⊢ c 0 * f a (x 0 - B) + c 1 * f a (x 1 - B) + c 2 * f a (x 2 - B) ≤ 3 * a⁻¹ -/ linarith [(b 0).2,(b 1).2,(b 2).2]
    --> j : Fin 3;  x : X  ⊢ q F j x ≤ a⁻¹ ^ 4
    · simp only [q,dF,gr];s3
      --> ⊢ (c j * (-f a (x j - B) ^ 3 * (x j - B).ofLp 0)) ^ 2 + (c j * (-f a (x j - B) ^ 3 * (x j - B).ofLp 1)) ^ 2 + (c j * (-f a (x j - B) ^ 3 * (x j - B).ofLp 2)) ^ 2 ≤ a⁻¹ ^ 4
      generalize x j-B=y
      --> y : Space
      --> ⊢ (c j * (-f a y ^ 3 * y.ofLp 0)) ^ 2 + (c j * (-f a y ^ 3 * y.ofLp 1)) ^ 2 + (c j * (-f a y ^ 3 * y.ofLp 2)) ^ 2 ≤ a⁻¹ ^ 4
      have z:=pow_nonneg (f0 a y) 4
      --> z : 0 ≤ f a y ^ 4
      rcases H j with h|h <;> rw [h] <;> linarith [pow_le_pow_left₀ (f0 a y) (fb A y) 4,mul_le_mul_of_nonneg_left (f2 A y) z]
  obtain ⟨T,T1,T2⟩:∃ T:ℝ,0<T∧T=100000*K+1:=⟨_,by positivity,rfl⟩
  obtain ⟨e,e0,e1⟩:=exists_pos_mul_lt (show 0<T/10 by positivity) (T^2+4*K+2*T*(1083/27))
  --> e : ℝ;  e0 : 0 < e;  e1 : (T ^ 2 + 4 * K + 2 * T * (1083 / 27)) * e < T / 10
  refine ⟨e,e0,fun u S L=>?_⟩
  --> u : (Fin 3 → Space) → ℝ;  S : M.IsState u;  L : M.energy u ≤ M.groundEnergy + e
  have U:=sg S
  --> U : G u
  have n:=(pint ((i2 U).const_mul e) (ie U E)).2 (by
    --> ⊢ ∫ (x : X), en E u x ≤ ∫ (x : X), e * u x ^ 2
    have:E=M.groundEnergy-nuclearRepulsion nuclei:=rfl
    rw [cn S];/-> ⊢ ∫ (x : X), en E u x ≤ e -/ linarith [ee S E])
  --> n : P fun x => e * u x ^ 2 - en E u x
  have sT:Sm fun x=>T-F x:=contDiff_const.sub sF
  have v:=ep (u:=fun x=>(T-F x)*u x) ⟨sT.mul U.s,U.c.mul_left⟩ (by
    --> ⊢ Pauli 2 fun x => (T - F x) * u x
    intro i j n m x
    --> i j : Fin 3;  n : i ≠ j;  m : ↑i < 2 ↔ ↑j < 2;  x : Fin 3 → Space
    --> ⊢ (fun x => (T - F x) * u x) (x ∘ ⇑(Equiv.swap i j)) = -(fun x => (T - F x) * u x) x
    have e:Equiv.swap i j=Equiv.swap 0 1:=by revert i j;/-> n : P fun x => e * u x ^ 2 - en E u x  ⊢ ∀ (i j : Fin 3), i ≠ j → (↑i < 2 ↔ ↑j < 2) → Equiv.swap i j = Equiv.swap 0 1 -/ decide
    have:F (x∘Equiv.swap i j)=F x:=by rw [e];simp [F,Fin.sum_univ_three,Equiv.swap_apply_def,c1];/-> ⊢ c 1 * f a (x 1 - B) + c 1 * f a (x 0 - B) = c 1 * f a (x 0 - B) + c 1 * f a (x 1 - B) -/ ring
    simp [this,S.2.2.1 i j n m x])
  --> v : P (en E fun x => (T - F x) * u x)
  have D (j k x):d (fun x=>T-F x) j k x= -d F j k x:=by simp [d,fderiv_const_sub]
  have r:P fun x=>K*(4335+4*e)*u x^2-en E (fun x=>F x*u x) x:=by
    refine (((n.s 4).ad ((ps (at1 U 38 (by simp))).s 2)).s K).m fun x=>?_
    --> x : X
    --> ⊢ K * (4 * (e * u x ^ 2 - en E u x) + 2 * ∑ i, ((q u i x + 38 ^ 2 * u x ^ 2) / 2 - 38 / 19 * At (x i) * u x ^ 2)) ≤ …
    have z:=sq_nonneg (u x)
    --> z : 0 ≤ u x ^ 2
    have b (j):q (fun x=>F x*u x) j x≤2*K*(q u j x+u x^2):=by
      have h:=add_le_add (mul_le_mul_of_nonneg_right (K1 x) (q0 u j x)) (mul_le_mul_of_nonneg_right (K2 j x) z)
      --> h : F x ^ 2 * q u j x + q F j x * u x ^ 2 ≤ K * q u j x + K * u x ^ 2
      have p:=fun k=>sq_nonneg (F x*d u j k x-u x*d F j k x)
      --> p : ∀ (k : Fin 3), 0 ≤ (F x * d u j k x - u x * d F j k x) ^ 2
      simp only [q,dm sF U.s,Fin.sum_univ_three] at h ⊢;/-> h : F x ^ 2 * (d u j 0 x ^ 2 + d u j 1 x ^ 2 + d u j 2 x ^ 2) + (d F j 0 x ^ 2 + d F j 1 x ^ 2 + d F j 2 x ^ 2) * u x ^ 2 ≤ K * (d u j 0 x ^ 2 + d u j 1 x ^ 2 + d u j 2 x ^ 2) + K * u x ^ 2  ⊢ (F x * d u j 0 x + u x * d F j 0 x) ^ 2 + (F x * d u j 1 x + u x * d F j 1 x) ^ 2 + (F x * d u j 2 x + u x * d F j 2 x) ^ 2 ≤ 2 * K * (d u j 0 x ^ 2 + d u j 1 x ^ 2 + d u j 2 x ^ 2 + u x ^ 2) -/ linarith only [h,p 0,p 1,p 2]
    have p:=mul_nonneg (sub_nonneg.2 (E0.trans (R0 x))) z
    --> p : 0 ≤ (R x - E) * u x ^ 2
    have h:=mul_nonneg (A0 x) (sq_nonneg (F x*u x))
    --> h : 0 ≤ (∑ j, At (x j)) * (F x * u x) ^ 2
    simp only [en,Fin.sum_univ_three] at h ⊢
    --> h : 0 ≤ (At (x 0) + At (x 1) + At (x 2)) * (F x * u x) ^ 2  ⊢ (long)
    linarith only [h,b 0,b 1,b 2,mul_nonneg K0.le p,mul_le_mul_of_nonneg_right (K1 x) p]
  have o:=ps fun j=>(one U A j).s (c j) (by rcases H j with h|h <;> simp [h])
  --> o : P fun x => ∑ i, c i * (f a (x i - B) * (en E u x + 1083 * u x ^ 2) + u x / 2 * ∑ k, gr a i k x * d u i k x - Real.pi * spike a ‖x i - B‖ * u x ^ 2)
  have y:=((ps fun j=>hy U A j (c j) (H j)).ad n).s (1083/27)
  --> y : P fun x => 1083 / 27 * (∑ i, (q u i x / 2 + (361 / 2 + 1755 / 2 * c i - At (x i) - 27 * c i * f a (x i - B)) * u x ^ 2) + (e * u x ^ 2 - en E u x))
  refine ((((v.ad r).ad (n.s (T^2))).ad ((o.ad y).s (2*T))).s (2*T)⁻¹).m fun x=>?_
  --> x : X  ⊢ (long)
  rw [inv_mul_le_iff₀ (by positivity)]
  have p:=mul_nonneg T1.le (sub_nonneg.2 (E0.trans (R0 x)))
  --> p : 0 ≤ T * (R x - E)  ⊢ (long)
  have b:(T^2+4*K+2*T*(1083/27))*e+4335*K-2*T*(1083/27)*(R x-E)≤5/3*T:=by linarith
  have b:=mul_le_mul_of_nonneg_right b (sq_nonneg (u x))
  --> b : (… - 2 * T * (1083 / 27) * (R x - E)) * u x ^ 2 ≤ 5 / 3 * T * u x ^ 2  ⊢ (long)
  simp only [en,q,dm sT U.s,dm sF U.s,D,dF]
  simp only [F,Fin.sum_univ_three]
  linear_combination b
lemma fin (A:0<a):M.groundValue (mean (spinSum 2 fun y=>spike a ‖y-B‖))∈Set.Icc (-18118) 29322 := by
  obtain ⟨e,e0,h⟩:=key A ![1,1,0] (by intro j;fin_cases j <;> simp) rfl
  --> e : ℝ;  e0 : e > 0
  --> h : ∀ (u : (Fin 3 → Space) → ℝ), M.IsState u → M.energy u ≤ M.groundEnergy + e → P fun x => (21721 + 35197.5 * ∑ j, ![1, 1, 0] j - Real.pi * ∑ j, ![1, 1, 0] j * spike a ‖x j - B‖) * u x ^ 2
  obtain ⟨t,t0,k⟩:=key A ![0,0,1] (by intro j;fin_cases j <;> simp) rfl
  --> t : ℝ;  t0 : t > 0
  --> k : ∀ (u : (Fin 3 → Space) → ℝ), M.IsState u → M.energy u ≤ M.groundEnergy + t → P fun x => (21721 + 35197.5 * ∑ j, ![0, 0, 1] j - Real.pi * ∑ j, ![0, 0, 1] j * spike a ‖x j - B‖) * u x ^ 2
  set g:X→ℝ:=spinSum 2 fun y=>spike a ‖y-B‖
  --> ⊢ M.groundValue (mean g) ∈ Set.Icc (-18118) 29322
  have ge (x):g x=spike a ‖x 0-B‖+spike a ‖x 1-B‖+ -spike a ‖x 2-B‖:=by simp [g,spinSum,Fin.sum_univ_three]
  have c (j):Continuous fun x:X=>spike a ‖x j-B‖:=by
    simp only [sp];/-> ⊢ Continuous fun x => 3 * a ^ 2 * f a (x j - B) ^ 5 / 4 / Real.pi -/ exact ((((fs A (by fun_prop)).continuous.pow 5).const_mul _).div_const _).div_const _
  have b (u) (S:M.IsState u) (L:M.energy u≤M.groundEnergy+min e t):-18118≤ mean g u∧mean g u≤29322:=by
    have U:=sg S
    --> U : G u
    have gc:Continuous g:=(((c 0).add (c 1)).add (c 2).neg).congr fun x=>(ge x).symm
    have I:Integrable fun x=>g x*u x^2:=U.i (gc.mul (U.s.continuous.pow 2))
    have z (x:X) (j):0≤Real.pi*spike a ‖x j-B‖*u x^2:=by unfold spike;/-> ⊢ 0 ≤ Real.pi * (3 * a ^ 2 / (4 * Real.pi * √(‖x j - B‖ ^ 2 + a ^ 2) ^ 5)) * u x ^ 2 -/ positivity
    have p (x):=mul_le_mul_of_nonneg_right Real.pi_gt_d6.le (sq_nonneg (u x))
    --> p : ∀ (x : Fin 3 → Space), 3.141592 * u x ^ 2 ≤ Real.pi * u x ^ 2
    refine ⟨(cn S _).ge.trans ((pint I ((i2 U).const_mul _)).1 (((k u S (by linarith [min_le_right e t])).s Real.pi⁻¹).m fun x=>?_)),le_trans ((pint ((i2 U).const_mul 29322) I).1 (((h u S (by linarith [min_le_left e t])).s Real.pi⁻¹).m fun x=>?_)) (cn S _).le⟩
    --> x : X
    --> ⊢ Real.pi⁻¹ * ((21721 + 35197.5 * ∑ j, ![0, 0, 1] j - Real.pi * ∑ j, ![0, 0, 1] j * spike a ‖x j - B‖) * u x ^ 2) ≤ g x * u x ^ 2 - -18118 * u x ^ 2
    all_goals
      rw [inv_mul_le_iff₀ Real.pi_pos,ge];simp [Fin.sum_univ_three]
      linarith [z x 0,z x 1,z x 2,p x,sq_nonneg (u x)]
  have su (s:Set ℝ) (m:-18118∈s) (b:∀ x∈s,x≤29322):sSup s∈Set.Icc (-18118) 29322:=⟨le_csSup ⟨_,b⟩ m,csSup_le ⟨_,m⟩ b⟩
  refine su _ ⟨_,lt_min e0 t0,fun u S L=>(b u S L).1⟩ ?_
  --> ⊢ ∀ x ∈ {a | ∃ ε > 0, ∀ (ψ : (Fin 3 → Space) → ℝ), M.IsState ψ → M.energy ψ ≤ M.groundEnergy + ε → a ≤ mean g ψ}, x ≤ 29322
  rintro v ⟨r,r0,H⟩
  --> v r : ℝ;  r0 : r > 0
  --> H : ∀ (ψ : (Fin 3 → Space) → ℝ), M.IsState ψ → M.energy ψ ≤ M.groundEnergy + r → v ≤ mean g ψ
  --> ⊢ v ≤ 29322
  obtain ⟨_,⟨u,S,rfl⟩,L⟩:=Real.lt_sInf_add_pos (Set.Nonempty.image M.energy (s:={u|M.IsState u}) ex) (lt_min r0 (lt_min e0 t0))
  --> u : (Fin 3 → Space) → ℝ;  S : u ∈ {u | M.IsState u}
  --> L : M.energy u < sInf (M.energy '' {u | M.IsState u}) + min r (min e t)
  change _<M.groundEnergy+_ at L
  --> L : M.energy u < M.groundEnergy + min r (min e t)
  exact (H u S (by linarith [min_le_left r (min e t)])).trans (b u S (by linarith [min_le_right r (min e t)])).2
lemma li {g:ℝ→ℝ} {l r:ℝ} (H:∀ a>0,g a∈Set.Icc l r):liminf g (𝓝[>] 0)∈Set.Icc l r := by
  have a:∀ᶠ x in 𝓝[>] 0,l≤g x:=eventually_nhdsWithin_of_forall fun x h=>(H x h).1
  have b:∀ᶠ x in 𝓝[>] 0,g x≤r:=eventually_nhdsWithin_of_forall fun x h=>(H x h).2
  exact ⟨le_liminf_of_le (isCoboundedUnder_ge_of_eventually_le _ b) a,liminf_le_of_frequently_le b.frequently ⟨l,a⟩⟩
end
theorem main : Facts → Claim (-18118) ∧ ¬Claim (29322.01) :=
  fun _=>by
  --> ⊢ Claim (-18118) ∧ ¬Claim 29322.01
  have h:quantity∈Set.Icc (-18118) 29322:=li fun a A=>fin A
  exact ⟨h.1,by unfold Claim;/-> ⊢ ¬29322.01 ≤ quantity -/ linarith [h.2]⟩
```
